# Be₂Li₃H₂: electron repulsion: bounds proved in Lean

## Problem

I want rigorous lower and upper bounds on the electrons' repulsion energy in the ground state of the cluster Be₂Li₃H₂. That is the mean of 1/rᵢⱼ summed over the pairs of electrons, in hartree. The Hamiltonian is the nonrelativistic Coulomb one, with fixed point nuclei, whose positions the Lean file below gives in bohr. If the lowest level is degenerate, I want the least value over its real wave functions.

## Result

The exact value is between 0 and 78.437.

## The claim in Lean 4

```lean
import Mathlib

open MeasureTheory

abbrev Space := EuclideanSpace ℝ (Fin 3)

/-- `N` quantum particles: their masses, their potential energy, and a condition on their wave function. -/
structure Particles (N : ℕ) where
  mass : Fin N → ℝ
  potential : (Fin N → Space) → ℝ
  Allowed : ((Fin N → Space) → ℝ) → Prop

def Particles.IsState {N : ℕ} (S : Particles N) (ψ : (Fin N → Space) → ℝ) : Prop :=
  ContDiff ℝ (⊤ : ℕ∞) ψ ∧ HasCompactSupport ψ ∧ S.Allowed ψ ∧ ∫ x, ψ x ^ 2 = 1

noncomputable def kinetic {N : ℕ} (mass : Fin N → ℝ) (ψ : (Fin N → Space) → ℝ)
    (x : Fin N → Space) : ℝ :=
  ∑ i, ∑ k, fderiv ℝ ψ x (Pi.single i (EuclideanSpace.single k 1)) ^ 2 / (2 * mass i)

noncomputable def Particles.energy {N : ℕ} (S : Particles N) (ψ : (Fin N → Space) → ℝ) : ℝ :=
  ∫ x, (kinetic S.mass ψ x + S.potential x * ψ x ^ 2)

noncomputable def Particles.groundEnergy {N : ℕ} (S : Particles N) : ℝ :=
  sInf (S.energy '' {ψ | S.IsState ψ})

/-- The Pauli principle for electrons, of which the first `up` have spin up and the rest spin down. -/
def Pauli {N : ℕ} (up : ℕ) (ψ : (Fin N → Space) → ℝ) : Prop :=
  ∀ i j : Fin N, i ≠ j → (i.val < up ↔ j.val < up) → ∀ x, ψ (x ∘ Equiv.swap i j) = -ψ x

/-- The Coulomb energy of electrons at `x`, among nuclei given as (charge, position). -/
noncomputable def coulomb {N : ℕ} (nuclei : List (ℝ × Space)) (x : Fin N → Space) : ℝ :=
  ∑ i, ((∑ j ∈ Finset.Iio i, 1 / ‖x i - x j‖) - (nuclei.map fun n => n.1 / ‖x i - n.2‖).sum)

/-- The Coulomb repulsion of the nuclei, with each pair counted once. -/
noncomputable def nuclearRepulsion : List (ℝ × Space) → ℝ
  | [] => 0
  | n :: rest => (rest.map fun m => n.1 * m.1 / ‖n.2 - m.2‖).sum + nuclearRepulsion rest

/-- `N` electrons, `up` of them with spin up, among fixed nuclei. -/
noncomputable def molecule (N up : ℕ) (nuclei : List (ℝ × Space)) : Particles N where
  mass _ := 1
  potential x := coulomb nuclei x + nuclearRepulsion nuclei
  Allowed := Pauli up

/-- The same particles, with a further condition on their wave function. -/
def Particles.restrict {N : ℕ} (S : Particles N) (P : ((Fin N → Space) → ℝ) → Prop) : Particles N :=
  { S with Allowed := fun ψ => S.Allowed ψ ∧ P ψ }

/-- The same particles, with `V` added to their potential energy. -/
def Particles.perturb {N : ℕ} (S : Particles N) (V : (Fin N → Space) → ℝ) : Particles N :=
  { S with potential := fun x => S.potential x + V x }

/-- The energy levels, by the min-max principle. They are counted from 0, with multiplicity. -/
noncomputable def Particles.level {N : ℕ} (S : Particles N) (k : ℕ) : ℝ :=
  sInf {E | ∃ ψ : Fin (k + 1) → (Fin N → Space) → ℝ, ∀ c : Fin (k + 1) → ℝ, ∑ a, c a ^ 2 = 1 →
    S.IsState (∑ a, c a • ψ a) ∧ S.energy (∑ a, c a • ψ a) ≤ E}

noncomputable def mean {N : ℕ} (f ψ : (Fin N → Space) → ℝ) : ℝ :=
  ∫ x, f x * ψ x ^ 2

/-- The value of `A` in the ground state, or its least value if there are several: the lower limit of
`A ψ` as the energy of `ψ` tends to the lowest. -/
noncomputable def Particles.groundValue {N : ℕ} (S : Particles N) (A : ((Fin N → Space) → ℝ) → ℝ) : ℝ :=
  sSup {a | ∃ ε > 0, ∀ ψ, S.IsState ψ → S.energy ψ ≤ S.groundEnergy + ε → a ≤ A ψ}

/-- The sum of `g` of the distance over the pairs of electrons, with each pair counted once. -/
noncomputable def pairSum {N : ℕ} (g : ℝ → ℝ) (x : Fin N → Space) : ℝ :=
  ∑ i, ∑ j ∈ Finset.Iio i, g ‖x i - x j‖

noncomputable def nuclei : List (ℝ × Space) :=
  [(4, !₂[-1.761, -1.282, -1.934]), (4, !₂[-1.761, -1.282, 1.934]), (3, !₂[2.909, 0.175, 2.345]),
   (3, !₂[-2.876, 2.616, 0]), (3, !₂[2.909, 0.175, -2.345]), (1, !₂[0.135, 1.107, 0]),
   (1, !₂[5.128, 0.256, 0])]

noncomputable def quantity : ℝ :=
  (molecule 19 10 nuclei).groundValue (mean (pairSum fun r => 1 / r))

def Claim (bound : ℝ) : Prop :=
  bound ≤ quantity
```

## Numerical facts

These assertions were checked in ball arithmetic. The proof assumes them, as the proposition `Facts` about exact real numbers, with their definitions in the namespace `Numerics`. A body of `...` stands for an array in the certificate.

```python
# Left out here: 69 repetitive lines, which define qm_gauss_derivative, qm_gauss_coefficient, qm_boys_down, qm_hermite_coulomb, qm_expansion, qm_product, qm_overlap, qm_slopes, qm_triple, pp, bb, mm and more.

def WW(a: Nat, k: Nat) -> Nat: ...
def YY(a: Nat, k: Nat) -> Nat: ...
def ZZ(a: Nat) -> Real:
    return (real(4) if a==0 else real(4) if a==1 else real(3) if a==2 else real(3) if a==3 else real(3) if a==4 else real(1) if a==5 else real(1))
def JJ(a: Nat, k: Nat) -> Nat:
    return ((1239 if k==0 else 1718 if k==1 else 1066) if a==0 else (1239 if k==0 else 1718 if k==1 else 4934) if a==1 else (5909 if k==0 else 3175 if k==1 else 5345) if a==2 else (124 if k==0 else 5616 if k==1 else 3000) if a==3 else (5909 if k==0 else 3175 if k==1 else 655) if a==4 else (3135 if k==0 else 4107 if k==1 else 3000) if a==5 else (8128 if k==0 else 3256 if k==1 else 3000))
def XX(a: Nat, k: Nat) -> Real:
    return real(JJ(a,k))/1000-3
def zz(a: Nat) -> Real:
    return ZZ(a)/pp(a)
def AA(a: Nat) -> Real:
    return zz(a)**2*(4-3*mm(a))/8+3*bb(a)/2
def eh(a: Nat, k: Nat) -> Real:
    return exp(-bb(a)*((real(k)+1)/1000)) if k<100000 else 0
@table(7,3,821)
def DD(a: Nat, k: Nat, i: Nat) -> Nat:
    return ((10*i-JJ(a,k))+(JJ(a,k)-(10*i+10)))**2
def nn(a: Nat) -> Real:
    return exp(bb(a)*tt(a)**2)/((zz(a)+bb(a)*tt(a))**3/pi)
def ww(a: Nat) -> Real:
    return pp(a)*mm(a)*(3*zz(a)**5/(8*pi))
@table(60,60)
def SS(p: Nat, q: Nat) -> Real:
    return prod(qm_overlap(ex(p),ce(p,k),0,ex(q),ce(q,k),0) for k in range(3))
@table(60,60,3)
def KK(p: Nat, q: Nat, k: Nat) -> Real:
    return qm_product(ex(p),ce(p,k),0,ex(q),ce(q,k),0,0)
@table(60,60,3)
def PC(p: Nat, q: Nat, k: Nat) -> Real:
    return (ex(p)*ce(p,k)+ex(q)*ce(q,k))/(ex(p)+ex(q))
def TT(p: Nat, q: Nat) -> Real:
    return sum(prod(qm_slopes(ex(p),ce(p,j),0,ex(q),ce(q,j),0) if j==k else qm_overlap(ex(p),ce(p,j),0,ex(q),ce(q,j),0) for j in range(3)) for k in range(3))
def VV(p: Nat, q: Nat, a: Nat) -> Real:
    return 2*pi/(ex(p)+ex(q))*(KK(p,q,0)*(KK(p,q,1)*(KK(p,q,2)*boys(0,(ex(p)+ex(q))*((PC(p,q,0)-XX(a,0))**2+(PC(p,q,1)-XX(a,1))**2+(PC(p,q,2)-XX(a,2))**2)))))
def GG(p: Nat, q: Nat, r: Nat, s: Nat) -> Real:
    return 2*pi**2*sqrt(pi/((ex(p)+ex(q))+(ex(r)+ex(s))))/((ex(p)+ex(q))*(ex(r)+ex(s)))*(KK(p,q,0)*(KK(p,q,1)*(KK(p,q,2)*(KK(r,s,0)*(KK(r,s,1)*(KK(r,s,2)*boys(0,(ex(p)+ex(q))*(ex(r)+ex(s))/((ex(p)+ex(q))+(ex(r)+ex(s)))*((PC(p,q,0)-PC(r,s,0))**2+(PC(p,q,1)-PC(r,s,1))**2+(PC(p,q,2)-PC(r,s,2))**2))))))))
@table(10,10)
def GW(i: Nat, j: Nat) -> Real:
    return sum(co(j,p)*sum(SS(p,q)*co(i,q) for q in range(60)) for p in range(60))-sum(GW(k,j)*GW(k,i)/GW(k,k) for k in range(i))
@table(10,60)
def GU(i: Nat, p: Nat) -> Real:
    return (co(i,p)-sum(GW(k,i)/sqrt(GW(k,k))*GU(k,p) for k in range(i)))/sqrt(GW(i,i))
@table(60,60)
def PA(p: Nat, q: Nat) -> Real:
    return sum(GU(i,p)*GU(i,q) for i in range(10))
@table(60,60)
def PB(p: Nat, q: Nat) -> Real:
    return sum(GU(i,p)*GU(i,q) for i in range(9))
assert all(0<pp(a) and 0<bb(a) and 0<=mm(a) and mm(a)<=1 and 0<tt(a) and 0<ZZ(a) and 0<AA(a) for a in range(7))
assert all(WW(a,k+1)<=WW(a,k) and YY(a,k+1)<=YY(a,k) for a in range(7) for k in range(100000))
assert all(ZZ(a)*(bb(a)*0.032 if k==0 else (1-eh(a,k))/sqrt(k/1000))+pp(a)*(exp(-bb(a)*(k/1000))*AA(a)-eh(a,k)*(bb(a)**2*(k/1000)/2))<=WW(a,k)/1000000 and pp(a)*exp(-bb(a)*(k/1000))<=YY(a,k)/1000000 for a in range(7) for k in range(100001))
assert all(sum(WW(a,min(100000,(DD(a,0,i)+DD(a,1,j)+DD(a,2,k))//1000)) for a in range(7))<=6745012 for i in range(821) for j in range(821) for k in range(821))
assert all(sum(YY(a,min(100000,(DD(a,0,i)+DD(a,1,j)+DD(a,2,k))//1000)) for a in range(7))<=1000000 for i in range(821) for j in range(821) for k in range(821))
assert 2*sum(ww(a)*nn(a) for a in range(7))<=33.706
assert all(0<ex(p) for p in range(60))
assert all(0<GW(i,i) for i in range(10))
assert sum((PA(p,q)+PB(p,q))*(TT(p,q)/2-sum(ZZ(a)*VV(p,q,a) for a in range(7))) for p in range(60) for q in range(60))+sum(((PA(p,q)+PB(p,q))*(PA(r,s)+PB(r,s))-PA(p,s)*PA(q,r)-PB(p,s)*PB(q,r))*GG(p,q,r,s) for p in range(60) for q in range(60) for r in range(60) for s in range(60))/2<-83.425
```

The certificate's arrays, by value or by size: pp: 7; bb: 7; mm: 7; tt: 7; WW: 7 × 100001; YY: 7 × 100001; ex: 60; ce: 60 × 3; co: 10 × 60.

## Proof

Comments that start with `-->` or `/->` are Lean's own output: what is new in the first goal and its hypotheses before the next tactic, apart from very long entries. In them, … is a subterm that hasn't changed since that goal or hypothesis was last shown.

```lean
-- Left out here: 1360 repetitive declarations (Config, unit, unitOf, …, RR).
section
section
open QM Numerics Finset Real
noncomputable section
def vv (y:Space):ℝ := -∑ a∈range 7, ZZ a*(1/‖y-RR a‖)
@[fun_prop] lemma wv : Weight vv := by unfold vv; fun_prop
lemma nv (y:Space): -(nuclei.map fun n=>n.1/‖y-n.2‖).sum=vv y := by
  have : nuclei=nucleiOf 7 ZZ XX := by
    norm_num [nuclei,nucleiOf,List.range_succ,ZZ,XX,JJ]
  rw [this,sum_nucleiOf]; /-> ⊢ -∑ a ∈ range 7, (ZZ a, !₂[XX a 0, XX a 1, XX a 2]).1 / ‖y - (ZZ a, !₂[XX a 0, XX a 1, XX a 2]).2‖ = vv y -/ simp only [vv,RR,mul_one_div]
lemma cell (x:ℝ): ∃ i:ℕ,i<821 ∧ ∀ J:ℕ,J≤8200 → ((((10*i-J)+(J-(10*i+10)))^2:ℕ):ℝ)≤1000000*(x-(J/1000-3))^2 := by
  obtain ⟨n,hn⟩:∃ n,n=⌊100*(x+3)⌋₊ := ⟨_,rfl⟩
  obtain ⟨i,hi⟩:∃ i,i=min 820 n := ⟨_,rfl⟩
  refine ⟨i,by omega,fun J hJ=>?_⟩
  --> J : ℕ;  hJ : J ≤ 8200
  generalize hd:(10*i-J)+(J-(10*i+10))=d
  --> d : ℕ;  hd : 10 * i - J + (J - (10 * i + 10)) = d  ⊢ ↑(d ^ 2) ≤ 1000000 * (x - (↑J / 1000 - 3)) ^ 2
  have d0:(0:ℝ)≤d := by positivity
  push_cast
  --> ⊢ ↑d ^ 2 ≤ 1000000 * (x - (↑J / 1000 - 3)) ^ 2
  obtain h|⟨h,g⟩|⟨h,g⟩: d=0 ∨ (d+J=10*i ∧ i≠0) ∨ (d+10*i+10=J ∧ i=n) := by omega
  · simp [h,sq_nonneg]
  · have := (Nat.le_floor_iff' (a:=100*(x+3)) g).1 (by omega)
    --> this : ↑i ≤ 100 * (x + 3)
    rify at h
    --> h : ↑d + ↑J = 10 * ↑i
    have := pow_le_pow_left₀ d0 (show _≤1000*(x+3)-J by linarith) 2
    --> this : ↑d ^ 2 ≤ (1000 * (x + 3) - ↑J) ^ 2
    linarith
  · have := Nat.lt_floor_add_one (100*(x+3))
    --> this : 100 * (x + 3) < ↑⌊100 * (x + 3)⌋₊ + 1
    rw [←hn,←g] at this
    --> this : 100 * (x + 3) < ↑i + 1
    rify at h
    --> h : ↑d + 10 * ↑i + 10 = ↑J
    have := pow_le_pow_left₀ d0 (show _≤J-1000*(x+3) by linarith) 2
    --> this : ↑d ^ 2 ≤ (↑J - 1000 * (x + 3)) ^ 2
    linarith
def ix (r:ℝ):ℕ := min 100000 ⌊1000*r^2⌋₊
lemma grid (W:ℕ→ℕ→ℕ) (m:ℕ) (h:∀ a<7,∀ k<100000,W a (k+1)≤W a k)
 (g:∀ i<821,∀ j<821,∀ k<821,∑ a∈range 7,W a (min 100000 ((DD a 0 i+DD a 1 j+DD a 2 k)/1000))≤ m) (x:Space):
 ∑ a∈range 7,(W a (ix ‖x-RR a‖):ℝ)/1000000≤ m/1000000 := by
  choose c hc H using cell
  --> c : ℝ → ℕ;  hc : ∀ (x : ℝ), c x < 821
  --> H : ∀ (x : ℝ), ∀ J ≤ 8200, ↑((10 * c x - J + (J - (10 * c x + 10))) ^ 2) ≤ 1000000 * (x - (↑J / 1000 - 3)) ^ 2
  rw [←sum_div]; gcongr; norm_cast
  --> ⊢ ∑ x_1 ∈ range 7, W x_1 (ix ‖x - RR x_1‖) ≤ m
  refine le_trans (sum_le_sum fun a ha=>?_) (g _ (hc (x 0)) _ (hc (x 1)) _ (hc (x 2)))
  --> a : ℕ;  ha : a ∈ range 7
  --> ⊢ W a (ix ‖x - RR a‖) ≤ W a (min 100000 ((DD a 0 (c (x.ofLp 0)) + DD a 1 (c (x.ofLp 1)) + DD a 2 (c (x.ofLp 2))) / 1000))
  have mo (i j:ℕ) (l:i≤j): j≤100000 → W a j≤W a i := by
    induction j,l using Nat.le_induction with
    --> ⊢ i ≤ 100000 → W a i ≤ W a i
    | base => simp
    --> ih : j ≤ 100000 → W a j ≤ W a i  ⊢ j + 1 ≤ 100000 → W a (j + 1) ≤ W a i
    | succ j _ ih => exact fun q=>(h a (mem_range.1 ha) j (by omega)).trans (ih (by omega))
  refine mo _ _ (min_le_min le_rfl (Nat.le_floor (Nat.cast_div_le.trans ?_))) (min_le_left _ _)
  --> ⊢ ↑(DD a 0 (c (x.ofLp 0)) + DD a 1 (c (x.ofLp 1)) + DD a 2 (c (x.ofLp 2))) / ↑1000 ≤ 1000 * ‖x - RR a‖ ^ 2
  have q (k:ℕ) (y:ℝ):(DD a k (c y):ℝ)≤1000000*(y-XX a k)^2 := H y (JJ a k) (by unfold JJ; /-> k : ℕ;  y : ℝ  ⊢ (long) -/ split_ifs <;> omega)
  rw [EuclideanSpace.norm_sq_eq]
  --> ⊢ … ≤ 1000 * ∑ i, ‖(x - RR a).ofLp i‖ ^ 2
  simp [Fin.sum_univ_three,RR]
  --> ⊢ (↑(DD a 0 (c (x.ofLp 0))) + ↑(DD a 1 (c (x.ofLp 1))) + ↑(DD a 2 (c (x.ofLp 2)))) / 1000 ≤ 1000 * ((x.ofLp 0 - XX a 0) ^ 2 + (x.ofLp 1 - XX a 1) ^ 2 + (x.ofLp 2 - XX a 2) ^ 2)
  linarith [q 0 (x 0),q 1 (x 1),q 2 (x 2)]
def ga (b:ℝ) (c x:Space):ℝ := exp (-(b/2)*‖x-c‖^2)
lemma ga2 (b c x):ga b c x^2=exp (-b*‖x-c‖^2) := by
  rw [ga,sq,←exp_add]; congr 1; ring
lemma gal (b c x):lap (ga b c) x=(b^2*‖x-c‖^2-3*b)*ga b c x := by
  have :ga b c=gto (b/2) c 0 := by ext x; /-> ⊢ ga b c x = gto (b / 2) c 0 x -/ simp [ga,gto]
  rw [this,lap_gto]
  --> ⊢ (fun x => ∑ k, (↑(0 k) * (↑(0 k) - 1) * gto (b / 2) c (Function.update 0 k (0 k - 2)) x - 2 * (b / 2) * (2 * ↑(0 k) + 1) * gto (b / 2) c 0 x + 4 * (b / 2) ^ 2 * gto (b / 2) c (Function.update 0 k (0 k + 2)) x)) x = (b ^ 2 * ‖x - c‖ ^ 2 - 3 * b) * gto (b / 2) c 0 x
  simp [gto,Fin.sum_univ_three,Fin.prod_univ_three,EuclideanSpace.norm_sq_eq]; ring
def gain (a:ℕ) (x:Space):ℝ := (zz a*(1/‖x-RR a‖)-AA a+bb a^2*‖x-RR a‖^2/2)*ga (bb a) (RR a) x^2
def orb (a:ℕ) (x:Space):ℝ := exp (-zz a*‖x-RR a‖)*ga (bb a) (RR a) x
lemma pw (F:B.Facts) (x:Space): (∑ a∈range 7,pp a*ga (bb a) (RR a) x^2)≤1 ∧ -vv x-∑ a∈range 7,pp a*gain a x≤6745012/1000000 := by
  obtain ⟨h,m,t,g,g',-⟩:=F
  --> h : ∀ a < 7, 0 < pp a ∧ 0 < bb a ∧ 0 ≤ mm a ∧ mm a ≤ 1 ∧ 0 < tt a ∧ 0 < ZZ a ∧ 0 < AA a
  --> m : ∀ a < 7, ∀ k < 100000, WW a (k + 1) ≤ WW a k ∧ YY a (k + 1) ≤ YY a k
  --> t : ∀ a < 7, ∀ k < 100001, (ZZ a * if k = 0 then bb a * 32e-3 else (1 - eh a k) / √(↑k / 1000)) + pp a * (rexp (-bb a * (↑k / 1000)) * AA a - eh a k * (bb a ^ 2 * (↑k / 1000) / 2)) ≤ ↑(WW a k) / 1000000 ∧ pp a * rexp (-bb a * (↑k / 1000)) ≤ ↑(YY a k) / 1000000
  --> g : ∀ i < 821, ∀ j < 821, ∀ k < 821, ∑ a ∈ range 7, WW a (min 100000 ((DD a 0 i + DD a 1 j + DD a 2 k) / 1000)) ≤ 6745012
  --> g' : ∀ i < 821, ∀ j < 821, ∀ k < 821, ∑ a ∈ range 7, YY a (min 100000 ((DD a 0 i + DD a 1 j + DD a 2 k) / 1000)) ≤ 1000000
  have G:=grid WW _ (fun a ha k hk=>(m a ha k hk).1) g x
  --> G : ∑ a ∈ range 7, ↑(WW a (ix ‖x - RR a‖)) / 1000000 ≤ ↑6745012 / 1000000
  have G':=grid YY _ (fun a ha k hk=>(m a ha k hk).2) g' x
  --> G' : ∑ a ∈ range 7, ↑(YY a (ix ‖x - RR a‖)) / 1000000 ≤ ↑1000000 / 1000000
  have lo (r:ℝ):(ix r:ℝ)/1000≤r^2 := by
    have : (ix r:ℝ)≤1000*r^2 := (Nat.le_floor_iff (by positivity)).1 (min_le_right _ _)
    linarith
  have lt (r:ℝ):ix r<100001 := by unfold ix; /-> ⊢ min 100000 ⌊1000 * r ^ 2⌋₊ < 100001 -/ omega
  have em (a) (ha:a<7) {s t:ℝ} (q:s≤t):exp (-bb a*t)≤exp (-bb a*s) := exp_le_exp.2 (by nlinarith [(h a ha).2.1])
  constructor
  --> ⊢ ∑ a ∈ range 7, pp a * ga (bb a) (RR a) x ^ 2 ≤ 1
  · refine le_trans (sum_le_sum fun a ha=>?_) (G'.trans (by norm_num))
    --> a : ℕ;  ha : a ∈ range 7  ⊢ pp a * ga (bb a) (RR a) x ^ 2 ≤ ↑(YY a (ix ‖x - RR a‖)) / 1000000
    rw [mem_range] at ha
    --> ha : a < 7
    rw [ga2]
    --> ⊢ pp a * rexp (-bb a * ‖x - RR a‖ ^ 2) ≤ ↑(YY a (ix ‖x - RR a‖)) / 1000000
    exact (mul_le_mul_of_nonneg_left (em a ha (lo _)) (h a ha).1.le).trans (t a ha _ (lt _)).2
  --> ⊢ -vv x - ∑ a ∈ range 7, pp a * gain a x ≤ 6745012 / 1000000
  rw [vv,neg_neg,←sum_sub_distrib]
  --> ⊢ ∑ x_1 ∈ range 7, (ZZ x_1 * (1 / ‖x - RR x_1‖) - pp x_1 * gain x_1 x) ≤ 6745012 / 1000000
  refine le_trans (sum_le_sum fun a ha=>?_) (G.trans (by norm_num))
  --> a : ℕ;  ha : a ∈ range 7
  --> ⊢ ZZ a * (1 / ‖x - RR a‖) - pp a * gain a x ≤ ↑(WW a (ix ‖x - RR a‖)) / 1000000
  rw [mem_range] at ha
  --> ha : a < 7
  obtain ⟨p,b,-,-,-,z,A⟩:=h a ha
  --> p : 0 < pp a;  b : 0 < bb a;  z : 0 < ZZ a;  A : 0 < AA a
  refine le_trans ?_ (t a ha _ (lt _)).1
  --> ⊢ … ≤ (ZZ a * if ix ‖x - RR a‖ = 0 then bb a * 32e-3 else (1 - eh a (ix ‖x - RR a‖)) / √(↑(ix ‖x - RR a‖) / 1000)) + pp a * (rexp (-bb a * (↑(ix ‖x - RR a‖) / 1000)) * AA a - eh a (ix ‖x - RR a‖) * (bb a ^ 2 * (↑(ix ‖x - RR a‖) / 1000) / 2))
  rw [gain,ga2]
  --> ⊢ ZZ a * (1 / ‖x - RR a‖) - pp a * ((zz a * (1 / ‖x - RR a‖) - AA a + bb a ^ 2 * ‖x - RR a‖ ^ 2 / 2) * rexp (-bb a * ‖x - RR a‖ ^ 2)) ≤ …
  have r0:=norm_nonneg (x-RR a)
  --> r0 : 0 ≤ ‖x - RR a‖
  generalize ‖x-RR a‖=r at *
  --> r : ℝ;  r0 : 0 ≤ r
  --> ⊢ ZZ a * (1 / r) - pp a * ((zz a * (1 / r) - AA a + bb a ^ 2 * r ^ 2 / 2) * rexp (-bb a * r ^ 2)) ≤ (ZZ a * if ix r = 0 then bb a * 32e-3 else (1 - eh a (ix r)) / √(↑(ix r) / 1000)) + pp a * (rexp (-bb a * (↑(ix r) / 1000)) * AA a - eh a (ix r) * (bb a ^ 2 * (↑(ix r) / 1000) / 2))
  have hi (q:ix r<100000):r^2≤((ix r:ℝ)+1)/1000 := by
    have :ix r=⌊1000*r^2⌋₊ := by unfold ix at q ⊢; /-> q : min 100000 ⌊1000 * r ^ 2⌋₊ < 100000  ⊢ min 100000 ⌊1000 * r ^ 2⌋₊ = ⌊1000 * r ^ 2⌋₊ -/ omega
    rw [this]; /-> ⊢ r ^ 2 ≤ (↑⌊1000 * r ^ 2⌋₊ + 1) / 1000 -/ linarith [Nat.lt_floor_add_one (1000*r^2)]
  have e1:eh a (ix r)≤exp (-bb a*r^2) := by
    unfold eh; split_ifs with q
    --> q : ix r < 100000  ⊢ rexp (-bb a * ((↑(ix r) + 1) / 1000)) ≤ rexp (-bb a * r ^ 2)
    exacts [em a ha (hi q),(exp_pos _).le]
  have e2:exp (-bb a*r^2)≤1 := by simpa using em a ha (sq_nonneg r)
  calc _ = ZZ a*((1-exp (-bb a*r^2))/r)+pp a*(exp (-bb a*r^2)*AA a-exp (-bb a*r^2)*(bb a^2*r^2/2)) := by
        rw [show ZZ a=pp a*zz a by unfold zz; field_simp]; /-> ⊢ pp a * zz a * (1 / r) - … = pp a * zz a * ((1 - rexp (-bb a * r ^ 2)) / r) + … -/ ring
    _ ≤ _ := by
      refine add_le_add (mul_le_mul_of_nonneg_left ?_ z.le) (mul_le_mul_of_nonneg_left (sub_le_sub (mul_le_mul_of_nonneg_right (em a ha (lo r)) A.le) ?_) p.le)
      --> ⊢ (1 - rexp (-bb a * r ^ 2)) / r ≤ if ix r = 0 then bb a * 32e-3 else (1 - eh a (ix r)) / √(↑(ix r) / 1000)
      · split_ifs with q
        --> q : ix r = 0  ⊢ (1 - rexp (-bb a * r ^ 2)) / r ≤ bb a * 32e-3
        · have u:=hi (by omega)
          --> u : r ^ 2 ≤ (↑(ix r) + 1) / 1000
          rw [q] at u; norm_num at u
          --> u : r ^ 2 ≤ 1 / 1000
          have :r≤0.032 := by nlinarith only [u]
          apply div_le_of_le_mul₀ r0 (by positivity)
          --> ⊢ 1 - rexp (-bb a * r ^ 2) ≤ bb a * 32e-3 * r
          nlinarith only [this,add_one_le_exp (-bb a*r^2),mul_nonneg b.le r0]
        --> q : ¬ix r = 0  ⊢ (1 - rexp (-bb a * r ^ 2)) / r ≤ (1 - eh a (ix r)) / √(↑(ix r) / 1000)
        · exact div_le_div₀ (by linarith) (by linarith) (by positivity) (sqrt_le_iff.2 ⟨r0,lo r⟩)
      --> ⊢ eh a (ix r) * (bb a ^ 2 * (↑(ix r) / 1000) / 2) ≤ rexp (-bb a * r ^ 2) * (bb a ^ 2 * r ^ 2 / 2)
      · have:=lo r
        --> this : ↑(ix r) / 1000 ≤ r ^ 2
        gcongr
lemma loc (F:B.Facts) (a) (ha:a∈range 7) (u:Space→ℝ) (hu:Test u):
 Integrable (fun x=>ga (bb a) (RR a) x^2*gradSq u x/2-gain a x*u x^2) ∧
 0≤pp a*(∫ x,ga (bb a) (RR a) x^2*gradSq u x/2-gain a x*u x^2)+ww a*(∫ x,orb a x*u x)^2 := by
  obtain ⟨p,b,m,m1,-,z,-⟩:=F.1 a (mem_range.1 ha)
  --> p : 0 < pp a;  b : 0 < bb a;  m : 0 ≤ mm a;  m1 : mm a ≤ 1;  z : 0 < ZZ a
  have z0:0<zz a := div_pos z p
  have gl:=gal (bb a) (RR a)
  --> gl : ∀ (x : Space), lap (ga (bb a) (RR a)) x = (bb a ^ 2 * ‖x - RR a‖ ^ 2 - 3 * bb a) * ga (bb a) (RR a) x
  have sm:ContDiff ℝ (⊤:ℕ∞) (ga (bb a) (RR a)) := (contDiff_const.mul ((contDiff_id.sub contDiff_const).norm_sq ℝ)).exp
  have tr:Trial (ga (bb a) (RR a)) := by unfold ga; /-> ⊢ Trial fun x => rexp (-(bb a / 2) * ‖x - RR a‖ ^ 2) -/ fun_prop (disch:=positivity)
  unfold gain orb
  --> ⊢ Integrable (fun x => … - (zz a * (1 / ‖x - RR a‖) - AA a + bb a ^ 2 * ‖x - RR a‖ ^ 2 / 2) * ga (bb a) (RR a) x ^ 2 * u x ^ 2) volume ∧ 0 ≤ (pp a * ∫ (x : Space), … - (zz a * (1 / ‖x - RR a‖) - AA a + bb a ^ 2 * ‖x - RR a‖ ^ 2 / 2) * ga (bb a) (RR a) x ^ 2 * u x ^ 2) + ww a * (∫ (x : Space), rexp (-zz a * ‖x - RR a‖) * ga (bb a) (RR a) x * u x) ^ 2
  generalize ga (bb a) (RR a)=g at *
  --> g : Space → ℝ;  gl : ∀ (x : Space), lap g x = (bb a ^ 2 * ‖x - RR a‖ ^ 2 - 3 * bb a) * g x
  --> sm : ContDiff ℝ (↑⊤) g;  tr : Trial g
  --> ⊢ Integrable (fun x => g x ^ 2 * gradSq u x / 2 - … * g x ^ 2 * u x ^ 2) volume ∧ 0 ≤ (pp a * ∫ (x : Space), g x ^ 2 * gradSq u x / 2 - … * g x ^ 2 * u x ^ 2) + ww a * (∫ (x : Space), rexp (-zz a * ‖x - RR a‖) * g x * u x) ^ 2
  generalize RR a=c at *
  --> c : Space;  gl : ∀ (x : Space), lap g x = (bb a ^ 2 * ‖x - c‖ ^ 2 - 3 * bb a) * g x
  --> ⊢ Integrable (fun x => g x ^ 2 * gradSq u x / 2 - (zz a * (1 / ‖x - c‖) - AA a + bb a ^ 2 * ‖x - c‖ ^ 2 / 2) * g x ^ 2 * u x ^ 2) volume ∧ 0 ≤ (pp a * ∫ (x : Space), g x ^ 2 * gradSq u x / 2 - (zz a * (1 / ‖x - c‖) - AA a + bb a ^ 2 * ‖x - c‖ ^ 2 / 2) * g x ^ 2 * u x ^ 2) + ww a * (∫ (x : Space), rexp (-zz a * ‖x - c‖) * g x * u x) ^ 2
  refine ⟨by unfold gradSq; fun_prop,?_⟩
  --> ⊢ 0 ≤ (pp a * ∫ (x : Space), g x ^ 2 * gradSq u x / 2 - (zz a * (1 / ‖x - c‖) - AA a + bb a ^ 2 * ‖x - c‖ ^ 2 / 2) * g x ^ 2 * u x ^ 2) + ww a * (∫ (x : Space), rexp (-zz a * ‖x - c‖) * g x * u x) ^ 2
  have T:Test fun x=>g x*u x := ⟨sm.mul hu.smooth,hu.compact.mul_left⟩
  have h1:=hydrogen_gap z0 c T
  --> h1 : (-zz a ^ 2 / 8 * ∫ (x : Space), (g x * u x) ^ 2) - 3 * zz a ^ 5 / (8 * π) * (∫ (x : Space), rexp (-zz a * ‖x - c‖) * (g x * u x)) ^ 2 ≤ form₁ (fun x => -zz a / ‖x - c‖) (fun x => g x * u x) fun x => g x * u x
  have h2:=coulomb_le T c (zz a)
  --> h2 : 2 * zz a * ∫ (x : Space), 1 / ‖x - c‖ * (g x * u x) ^ 2 ≤ (∫ (x : Space), gradSq (fun x => g x * u x) x) + zz a ^ 2 * ∫ (x : Space), (g x * u x) ^ 2
  rw [form₁_self (by fun_prop) T.trial] at h1
  --> h1 : … ≤ (∫ (x : Space), gradSq (fun x => g x * u x) x) / 2 + ∫ (x : Space), -zz a / ‖x - c‖ * (g x * u x) ^ 2
  have e0:∫ x,-zz a/‖x-c‖*(g x*u x)^2= -zz a*∫ x,1/‖x-c‖*(g x*u x)^2 := by
    rw [←integral_const_mul]; congr 1; ext x; /-> x : Space  ⊢ -zz a / ‖x - c‖ * (g x * u x) ^ 2 = -zz a * (1 / ‖x - c‖ * (g x * u x) ^ 2) -/ ring
  have e1:∫ x,gradSq (fun x=>g x*u x) x=∫ x,∑ k,(g x^2*pd (unit k) u x^2-g x*pd (unit k) (pd (unit k) g) x*u x^2) := by
    have I (k):Integrable fun x=>g x*pd (unit k) (pd (unit k) g) x*u x^2 := by
      have D {f:Space→ℝ} (h:ContDiff ℝ (⊤:ℕ∞) f):ContDiff ℝ (⊤:ℕ∞) (pd (unit k) f) := (h.fderiv_right (by simp)).clm_apply contDiff_const
      simpa [sq,mul_assoc] using hu.integrable_mul ((sm.mul (D (D sm))).mul hu.smooth).continuous
    unfold gradSq
    --> ⊢ ∫ (x : Space), ∑ k, pd (unit k) (fun x => g x * u x) x ^ 2 = …
    rw [integral_finsetSum,integral_finsetSum]
    --> ⊢ ∑ i, ∫ (a : Space), pd (unit i) (fun x => g x * u x) a ^ 2 = ∑ i, ∫ (a : Space), g a ^ 2 * pd (unit i) u a ^ 2 - g a * pd (unit i) (pd (unit i) g) a * u a ^ 2
    · refine sum_congr rfl fun k _=>?_
      --> k : Fin 3;  x✝ : k ∈ univ
      --> ⊢ ∫ (a : Space), pd (unit k) (fun x => g x * u x) a ^ 2 = ∫ (a : Space), g a ^ 2 * pd (unit k) u a ^ 2 - g a * pd (unit k) (pd (unit k) g) a * u a ^ 2
      rw [integral_pd_mul_sq sm hu,integral_sub (by fun_prop) (I k)]
    --> ⊢ ∀ i ∈ univ, Integrable (fun x => g x ^ 2 * pd (unit i) u x ^ 2 - g x * pd (unit i) (pd (unit i) g) x * u x ^ 2) volume
    · exact fun k _=>Integrable.sub (by fun_prop) (I k)
    --> ⊢ ∀ i ∈ univ, Integrable (fun x => pd (unit i) (fun x => g x * u x) x ^ 2) volume
    · intro k _; /-> k : Fin 3;  a✝ : k ∈ univ  ⊢ Integrable (fun x => pd (unit k) (fun x => g x * u x) x ^ 2) volume -/ fun_prop
  have e2:(∫ x,g x^2*gradSq u x/2-(zz a*(1/‖x-c‖)-AA a+bb a^2*‖x-c‖^2/2)*g x^2*u x^2)=(∫ x,gradSq (fun x=>g x*u x) x)/2-zz a*(∫ x,1/‖x-c‖*(g x*u x)^2)+(zz a^2*(4-3*mm a)/8)*∫ x,(g x*u x)^2 := by
    unfold lap at gl
    --> gl : ∀ (x : Space), ∑ k, pd (unit k) (pd (unit k) g) x = (bb a ^ 2 * ‖x - c‖ ^ 2 - 3 * bb a) * g x
    rw [e1]
    --> ⊢ … = ((∫ (x : Space), ∑ k, (g x ^ 2 * pd (unit k) u x ^ 2 - g x * pd (unit k) (pd (unit k) g) x * u x ^ 2)) / 2 - …) + …
    simp only [sum_sub_distrib,←sum_mul,←mul_sum,gl]
    --> ⊢ … = ((∫ (x : Space), g x ^ 2 * ∑ i, pd (unit i) u x ^ 2 - g x * ((bb a ^ 2 * ‖x - c‖ ^ 2 - 3 * bb a) * g x) * u x ^ 2) / 2 - …) + …
    rw [←integral_div,←integral_const_mul,←integral_const_mul,←integral_sub,←integral_add]
    --> ⊢ … = ∫ (a_1 : Space), (g a_1 ^ 2 * ∑ i, pd (unit i) u a_1 ^ 2 - g a_1 * ((bb a ^ 2 * ‖a_1 - c‖ ^ 2 - 3 * bb a) * g a_1) * u a_1 ^ 2) / 2 - zz a * (1 / ‖a_1 - c‖ * (g a_1 * u a_1) ^ 2) + zz a ^ 2 * (4 - 3 * mm a) / 8 * (g a_1 * u a_1) ^ 2
    · congr 1; ext x; unfold gradSq AA; /-> x : Space  ⊢ (g x ^ 2 * ∑ k, pd (unit k) u x ^ 2) / 2 - (zz a * (1 / ‖x - c‖) - (zz a ^ 2 * (4 - 3 * mm a) / 8 + 3 * bb a / 2) + bb a ^ 2 * ‖x - c‖ ^ 2 / 2) * g x ^ 2 * u x ^ 2 = (g x ^ 2 * ∑ i, pd (unit i) u x ^ 2 - g x * ((bb a ^ 2 * ‖x - c‖ ^ 2 - 3 * bb a) * g x) * u x ^ 2) / 2 - zz a * (1 / ‖x - c‖ * (g x * u x) ^ 2) + zz a ^ 2 * (4 - 3 * mm a) / 8 * (g x * u x) ^ 2 -/ ring
    --> ⊢ Integrable (fun a_1 => (g a_1 ^ 2 * ∑ i, pd (unit i) u a_1 ^ 2 - g a_1 * ((bb a ^ 2 * ‖a_1 - c‖ ^ 2 - 3 * bb a) * g a_1) * u a_1 ^ 2) / 2 - zz a * (1 / ‖a_1 - c‖ * (g a_1 * u a_1) ^ 2)) volume
    all_goals fun_prop
  rw [e2,ww]; rw [e0] at h1
  --> h1 : … ≤ … + -zz a * ∫ (x : Space), 1 / ‖x - c‖ * (g x * u x) ^ 2
  --> ⊢ 0 ≤ pp a * (((∫ (x : Space), gradSq (fun x => g x * u x) x) / 2 - zz a * ∫ (x : Space), 1 / ‖x - c‖ * (g x * u x) ^ 2) + zz a ^ 2 * (4 - 3 * mm a) / 8 * ∫ (x : Space), (g x * u x) ^ 2) + pp a * mm a * (3 * zz a ^ 5 / (8 * π)) * …
  simp only [mul_assoc (exp _)]
  --> ⊢ 0 ≤ … + … * (∫ (x : Space), rexp (-zz a * ‖x - c‖) * (g x * u x)) ^ 2
  have A:=mul_le_mul_of_nonneg_left h1 (mul_nonneg p.le m)
  --> A : pp a * mm a * ((-zz a ^ 2 / 8 * ∫ (x : Space), (g x * u x) ^ 2) - 3 * zz a ^ 5 / (8 * π) * (∫ (x : Space), rexp (-zz a * ‖x - c‖) * (g x * u x)) ^ 2) ≤ pp a * mm a * ((∫ (x : Space), gradSq (fun x => g x * u x) x) / 2 + -zz a * ∫ (x : Space), 1 / ‖x - c‖ * (g x * u x) ^ 2)
  have B:=mul_le_mul_of_nonneg_left h2 (mul_nonneg p.le (sub_nonneg.2 m1))
  --> B : pp a * (1 - mm a) * (2 * zz a * ∫ (x : Space), 1 / ‖x - c‖ * (g x * u x) ^ 2) ≤ pp a * (1 - mm a) * ((∫ (x : Space), gradSq (fun x => g x * u x) x) + zz a ^ 2 * ∫ (x : Space), (g x * u x) ^ 2)
  linear_combination A+B/2
lemma oneb (F:B.Facts) (u:Space→ℝ) (hu:Test u): -(6745012/1000000)*∫ x,u x^2≤form₁ vv u u+∑ a∈range 7,ww a*(∫ x,orb a x*u x)^2 := by
  have h:=sum_nonneg fun a ha=>(loc F a ha u hu).2
  --> h : 0 ≤ ∑ i ∈ range 7, ((pp i * ∫ (x : Space), ga (bb i) (RR i) x ^ 2 * gradSq u x / 2 - gain i x * u x ^ 2) + ww i * (∫ (x : Space), orb i x * u x) ^ 2)
  have I:=fun a ha=>(loc F a ha u hu).1.const_mul (pp a)
  --> I : ∀ a ∈ range 7, Integrable (fun x => pp a * (ga (bb a) (RR a) x ^ 2 * gradSq u x / 2 - gain a x * u x ^ 2)) volume
  simp only [sum_add_distrib,←integral_const_mul] at h
  --> h : 0 ≤ (∑ x ∈ range 7, ∫ (a : Space), pp x * (ga (bb x) (RR x) a ^ 2 * gradSq u a / 2 - gain x a * u a ^ 2)) + ∑ x ∈ range 7, ww x * (∫ (x_1 : Space), orb x x_1 * u x_1) ^ 2
  rw [←integral_finsetSum _ I] at h
  --> h : 0 ≤ (∫ (a : Space), ∑ i ∈ range 7, pp i * (ga (bb i) (RR i) a ^ 2 * gradSq u a / 2 - gain i a * u a ^ 2)) + …
  have J:Integrable (gradSq u) := by unfold gradSq; /-> ⊢ Integrable (fun x => ∑ k, pd (unit k) u x ^ 2) volume -/ fun_prop
  have k:=integral_mono (g:=fun x=>gradSq u x/2+vv x*u x^2+6745012/1000000*u x^2) (integrable_finsetSum _ I) (by fun_prop) (fun x=>by
    --> x : Space
    --> ⊢ ∑ i ∈ range 7, pp i * (ga (bb i) (RR i) x ^ 2 * gradSq u x / 2 - gain i x * u x ^ 2) ≤ (fun x => gradSq u x / 2 + vv x * u x ^ 2 + 6745012 / 1000000 * u x ^ 2) x
    have A:=mul_le_mul_of_nonneg_right (pw F x).1 (show 0≤gradSq u x by unfold gradSq; /-> ⊢ 0 ≤ ∑ k, pd (unit k) u x ^ 2 -/ positivity)
    --> A : (∑ a ∈ range 7, pp a * ga (bb a) (RR a) x ^ 2) * gradSq u x ≤ 1 * gradSq u x
    have B:=mul_le_mul_of_nonneg_right (pw F x).2 (sq_nonneg (u x))
    --> B : (-vv x - ∑ a ∈ range 7, pp a * gain a x) * u x ^ 2 ≤ 6745012 / 1000000 * u x ^ 2
    simp only [mul_sub,sum_sub_distrib,mul_div_assoc,←mul_assoc,←sum_mul]
    --> ⊢ (∑ i ∈ range 7, pp i * ga (bb i) (RR i) x ^ 2) * (gradSq u x / 2) - (∑ i ∈ range 7, pp i * gain i x) * u x ^ 2 ≤ …
    linarith)
  --> k : ∫ (x : Space), ∑ i ∈ range 7, pp i * (ga (bb i) (RR i) x ^ 2 * gradSq u x / 2 - gain i x * u x ^ 2) ≤ ∫ (x : Space), gradSq u x / 2 + vv x * u x ^ 2 + 6745012 / 1000000 * u x ^ 2
  rw [integral_add (by fun_prop) (by fun_prop),integral_add (by fun_prop) (by fun_prop),integral_div,integral_const_mul] at k
  --> k : … ≤ ((∫ (a : Space), gradSq u a) / 2 + ∫ (a : Space), vv a * u a ^ 2) + 6745012 / 1000000 * ∫ (a : Space), u a ^ 2
  rw [form₁_self wv hu.trial]; /-> ⊢ … ≤ ((∫ (x : Space), gradSq u x) / 2 + ∫ (x : Space), vv x * u x ^ 2) + … -/ linarith
lemma orbn (F:B.Facts) (a) (ha:a∈range 7):Rapid (orb a) ∧ 0≤ww a ∧ ∫ x,orb a x^2≤nn a := by
  obtain ⟨p,b,m,m1,t,z,-⟩:=F.1 a (mem_range.1 ha)
  --> p : 0 < pp a;  b : 0 < bb a;  m : 0 ≤ mm a;  m1 : mm a ≤ 1;  t : 0 < tt a;  z : 0 < ZZ a
  have z0:0<zz a := div_pos z p
  refine ⟨by unfold orb ga; fun_prop (disch:=positivity),by unfold ww; positivity,?_⟩
  --> ⊢ ∫ (x : Space), orb a x ^ 2 ≤ nn a
  unfold nn
  --> ⊢ ∫ (x : Space), orb a x ^ 2 ≤ rexp (bb a * tt a ^ 2) / ((zz a + bb a * tt a) ^ 3 / π)
  have y0:0<zz a+bb a*tt a := by positivity
  generalize hy:zz a+bb a*tt a=y at *
  --> y : ℝ;  hy : zz a + bb a * tt a = y;  y0 : 0 < y
  --> ⊢ ∫ (x : Space), orb a x ^ 2 ≤ rexp (bb a * tt a ^ 2) / (y ^ 3 / π)
  have q:((0,0,0):ℕ×ℤ×ℕ)∈hydrogenShells 1 := by simp [hydrogenShells]
  have n:=hydrogenState_orthonormal y0 q q
  --> n : ∫ (x : Space), hydrogenState y (0, 0, 0) x * hydrogenState y (0, 0, 0) x = if (0, 0, 0) = (0, 0, 0) then 1 else 0
  simp only [hydrogenState_zero y0,←sq,mul_pow,integral_const_mul,if_true] at n
  --> n : √(y ^ 3 / π) ^ 2 * ∫ (a : Space), rexp (-y * ‖a‖) ^ 2 = 1
  rw [sq_sqrt (by positivity),←integral_sub_right_eq_self _ (RR a)] at n
  --> n : y ^ 3 / π * ∫ (x : Space), rexp (-y * ‖x - RR a‖) ^ 2 ∂volume = 1
  calc _ ≤ ∫ x,exp (bb a*tt a^2)*exp (-y*‖x-RR a‖)^2 := by
        refine integral_mono_of_nonneg (.of_forall fun x=>sq_nonneg _) (by fun_prop (disch:=positivity)) (.of_forall fun x=>?_)
        --> x : Space
        --> ⊢ (fun x => orb a x ^ 2) x ≤ (fun x => rexp (bb a * tt a ^ 2) * rexp (-y * ‖x - RR a‖) ^ 2) x
        simp only [orb,ga,sq,←exp_add,exp_le_exp,←hy]
        --> ⊢ -zz a * ‖x - RR a‖ + -(bb a / 2) * (‖x - RR a‖ * ‖x - RR a‖) + (-zz a * ‖x - RR a‖ + -(bb a / 2) * (‖x - RR a‖ * ‖x - RR a‖)) ≤ bb a * (tt a * tt a) + (-(zz a + bb a * tt a) * ‖x - RR a‖ + -(zz a + bb a * tt a) * ‖x - RR a‖)
        nlinarith only [mul_nonneg b.le (sq_nonneg (‖x-RR a‖-tt a))]
    _ = _ := by
      rw [integral_const_mul,eq_div_iff (by positivity)]; /-> ⊢ (rexp (bb a * tt a ^ 2) * ∫ (a_1 : Space), rexp (-y * ‖a_1 - RR a‖) ^ 2) * (y ^ 3 / π) = rexp (bb a * tt a ^ 2) -/ linear_combination exp (bb a*tt a^2)*n
def bas (p:ℕ):Space→ℝ := gto (ex p) (.toLp 2 fun k=>ce p k) (fun _=>0)
lemma upp (F:B.Facts):(molecule 19 10 nuclei).groundEnergy<nuclearRepulsion nuclei+(-83.425) := by
  obtain ⟨-,-,-,-,-,-,e,w,E,-⟩:=F
  --> e : ∀ p < 60, 0 < ex p;  w : ∀ i < 10, 0 < GW i i
  --> E : ∑ p ∈ range 60, ∑ q ∈ range 60, (PA p q + PB p q) * (TT p q / 2 - ∑ a ∈ range 7, ZZ a * VV p q a) + (∑ p ∈ range 60, ∑ q ∈ range 60, ∑ r ∈ range 60, ∑ s ∈ range 60, ((PA p q + PB p q) * (PA r s + PB r s) - PA p s * PA q r - PB p s * PB q r) * GG p q r s) / 2 < -83.425
  have tb (p) (h:p<60):Trial (bas p) := by have:=e p h; unfold bas; /-> this : 0 < ex p  ⊢ Trial (gto (ex p) (WithLp.toLp 2 fun k => ce p ↑k) fun x => 0) -/ fun_prop (disch:=assumption)
  have ep {p q} (h:p<60) (g:q<60):=add_pos (e p h) (e q g)
  --> ep : ∀ {p q : ℕ}, p < 60 → q < 60 → 0 < ex p + ex q
  have O:Orbitals 10 (combine 60 bas GU) := orbitals_of_gramSchmidt tb SS co GW
    (fun p h q g=>by unfold bas; /-> p : ℕ;  h : p < 60;  q : ℕ;  g : q < 60  ⊢ ∫ (y : Space), gto (ex p) (WithLp.toLp 2 fun k => ce p ↑k) (fun x => 0) y * gto (ex q) (WithLp.toLp 2 fun k => ce q ↑k) (fun x => 0) y = SS p q -/ rw [gto_overlap (ep h g),SS,Finset.prod_range])
    (fun j _ i _=>by rw [GW]; try simp only [Finset.sum_range]) (fun i p=>by rw [GU]; try simp only [Finset.sum_range]) w
  have P:Orbitals 9 (combine 60 bas GU) := ⟨fun i h=>O.trial i (by omega),fun i h j g=>O.overlap i (by omega) j (by omega)⟩
  obtain ⟨t,p,n⟩:=occupy_spec (N:=19) O P rfl
  --> t : Trial (occupy 19 10 (combine 60 bas GU) (combine 60 bas GU))
  --> p : Pauli 10 (occupy 19 10 (combine 60 bas GU) (combine 60 bas GU))
  --> n : ∫ (x : Config 19), occupy 19 10 (combine 60 bas GU) (combine 60 bas GU) x ^ 2 = 1
  apply (regular_molecule _ _ _).groundEnergy_lt ((smoothable_pauli 10).admits t p)
  --> ⊢ (molecule 19 10 nuclei).energy (occupy 19 10 (combine 60 bas GU) (combine 60 bas GU)) < (nuclearRepulsion nuclei + -83.425) * ∫ (x : Config 19), occupy 19 10 (combine 60 bas GU) (combine 60 bas GU) x ^ 2
  rw [n,mul_one,←form_self,(elements_molecule 19 10 nuclei).density (P:=PA) (Q:=PB) tb O P rfl (fun _ _=>rfl) (fun _ _=>rfl),add_assoc,add_lt_add_iff_left]
  --> ⊢ ∑ p ∈ range 60, ∑ q ∈ range 60, (PA p q + PB p q) * form₁ (fun y => -(List.map (fun n => n.1 / ‖y - n.2‖) nuclei).sum) (bas p) (bas q) + (∑ p ∈ range 60, ∑ q ∈ range 60, ∑ r ∈ range 60, ∑ s ∈ range 60, ((PA p q + PB p q) * (PA r s + PB r s) - PA p s * PA q r - PB p s * PB q r) * ∫ (y : Space) (z : Space), (bas p * bas q) y * (bas r * bas s) z / ‖y - z‖) / 2 < -83.425
  refine lt_of_eq_of_lt (congrArg₂ (fun a b:ℝ=>a+b/2) ?_ ?_) E
  --> ⊢ … = ∑ p ∈ range 60, ∑ q ∈ range 60, (PA p q + PB p q) * (TT p q / 2 - ∑ a ∈ range 7, ZZ a * VV p q a)
  all_goals refine sum_congr rfl fun p h=>sum_congr rfl fun q g=>?_
  --> p : ℕ;  h : p ∈ range 60;  q : ℕ;  g : q ∈ range 60
  --> ⊢ (PA p q + PB p q) * form₁ (fun y => -(List.map (fun n => n.1 / ‖y - n.2‖) nuclei).sum) (bas p) (bas q) = (PA p q + PB p q) * (TT p q / 2 - ∑ a ∈ range 7, ZZ a * VV p q a)
  all_goals rw [mem_range] at h g
  --> h : p < 60;  g : q < 60
  · congr 1
    --> ⊢ … = TT p q / 2 - ∑ a ∈ range 7, ZZ a * VV p q a
    simp only [nv]
    --> ⊢ form₁ (fun y => vv y) (bas p) (bas q) = TT p q / 2 - ∑ a ∈ range 7, ZZ a * VV p q a
    have a:=tb p h
    --> a : Trial (bas p)
    have b:=tb q g
    --> b : Trial (bas q)
    have :form₁ vv (bas p) (bas q)=(∑ k,∫ x,pd (unit k) (bas p) x*pd (unit k) (bas q) x)/2-∑ a∈range 7,ZZ a*∫ x,1/‖x-RR a‖*(bas p x*bas q x) := by
      rw [form₁,integral_add (by fun_prop) (by fun_prop)]
      --> ⊢ (∫ (a : Space), ∑ k, pd (unit k) (bas p) a * pd (unit k) (bas q) a / 2) + ∫ (a : Space), vv a * (bas p a * bas q a) = …
      simp only [vv,neg_mul,sum_mul,mul_assoc,integral_neg,←sum_div,integral_div]
      --> ⊢ (∫ (a : Space), ∑ i, pd (unit i) (bas p) a * pd (unit i) (bas q) a) / 2 + -∫ (a : Space), ∑ x ∈ range 7, ZZ x * (1 / ‖a - RR x‖ * (bas p a * bas q a)) = …
      simp (disch:=intros;fun_prop) only [integral_finsetSum,integral_const_mul,←sub_eq_add_neg]
    rw [this]; unfold bas
    --> ⊢ (∑ k, ∫ (x : Space), pd (unit k) (gto (ex p) (WithLp.toLp 2 fun k => ce p ↑k) fun x => 0) x * pd (unit k) (gto (ex q) (WithLp.toLp 2 fun k => ce q ↑k) fun x => 0) x) / 2 - ∑ a ∈ range 7, ZZ a * ∫ (x : Space), 1 / ‖x - RR a‖ * (gto (ex p) (WithLp.toLp 2 fun k => ce p ↑k) (fun x => 0) x * gto (ex q) (WithLp.toLp 2 fun k => ce q ↑k) (fun x => 0) x) = …
    simp only [gto_slopes (ep h g),gto_coulomb (ep h g)]
    refine congrArg₂ (fun a b:ℝ=>a/2-b) ?_ ?_
    --> ⊢ (∑ x, ∏ x_1, if x_1 = x then qm_slopes (ex p) (ce p ↑x_1) 0 (ex q) (ce q ↑x_1) 0 else qm_overlap (ex p) (ce p ↑x_1) 0 (ex q) (ce q ↑x_1) 0) = TT p q
    · simp only [TT,Finset.sum_range,Finset.prod_range,Fin.val_inj]
    --> ⊢ ∑ x ∈ range 7, ZZ x * (2 * π / (ex p + ex q) * hermiteSum (ex p) (WithLp.toLp 2 fun k => ce p ↑k) (fun x => 0) (ex q) (WithLp.toLp 2 fun k => ce q ↑k) (fun x => 0) fun t => hermiteCoulomb 0 (ex p + ex q) t (productCentre (ex p) (WithLp.toLp 2 fun k => ce p ↑k) (ex q) (WithLp.toLp 2 fun k => ce q ↑k) - RR x)) = ∑ a ∈ range 7, ZZ a * VV p q a
    · simp [hermiteSum,hermiteCoulomb_zero,VV,KK,PC,productCentre,RR]
  --> h : p < 60;  g : q < 60
  --> ⊢ ∑ r ∈ range 60, ∑ s ∈ range 60, ((PA p q + PB p q) * (PA r s + PB r s) - PA p s * PA q r - PB p s * PB q r) * ∫ (y : Space) (z : Space), (bas p * bas q) y * (bas r * bas s) z / ‖y - z‖ = ∑ r ∈ range 60, ∑ s ∈ range 60, ((PA p q + PB p q) * (PA r s + PB r s) - PA p s * PA q r - PB p s * PB q r) * GG p q r s
  · refine sum_congr rfl fun r i=>sum_congr rfl fun s j=>?_
    --> r : ℕ;  i : r ∈ range 60;  s : ℕ;  j : s ∈ range 60
    --> ⊢ ((PA p q + PB p q) * (PA r s + PB r s) - PA p s * PA q r - PB p s * PB q r) * ∫ (y : Space) (z : Space), (bas p * bas q) y * (bas r * bas s) z / ‖y - z‖ = ((PA p q + PB p q) * (PA r s + PB r s) - PA p s * PA q r - PB p s * PB q r) * GG p q r s
    rw [mem_range] at i j
    --> i : r < 60;  j : s < 60
    congr 1
    --> ⊢ ∫ (y : Space) (z : Space), (bas p * bas q) y * (bas r * bas s) z / ‖y - z‖ = GG p q r s
    simp only [Pi.mul_apply,bas]
    --> ⊢ ∫ (y : Space) (z : Space), gto (ex p) (WithLp.toLp 2 fun k => ce p ↑k) (fun x => 0) y * gto (ex q) (WithLp.toLp 2 fun k => ce q ↑k) (fun x => 0) y * (gto (ex r) (WithLp.toLp 2 fun k => ce r ↑k) (fun x => 0) z * gto (ex s) (WithLp.toLp 2 fun k => ce s ↑k) (fun x => 0) z) / ‖y - z‖ = GG p q r s
    rw [gto_repulsion (ep h g) (ep i j)]
    simp [hermiteSum,hermiteCoulomb_zero,GG,KK,PC,productCentre]
lemma fin (F:B.Facts):quantity∈Set.Icc 0 (78.437-0.0001) := by
  apply (regular_molecule _ _ _).groundValue_mem
  --> ⊢ ∀ᶠ (ψ : Config 19 → ℝ) in nearGround (molecule 19 10 nuclei), mean (pairSum fun r => 1 / r) ψ ∈ Set.Icc 0 (78.437 - 1e-4)
  filter_upwards [nearGround_state (upp F)] with u ⟨⟨s,c,p,n⟩,E⟩
  --> u : Config 19 → ℝ;  s : ContDiff ℝ (↑⊤) u;  c : HasCompactSupport u
  --> p : (molecule 19 10 nuclei).Allowed u;  n : ∫ (x : Fin 19 → Space), u x ^ 2 = 1
  --> E : (molecule 19 10 nuclei).energy u < nuclearRepulsion nuclei + -83.425
  --> ⊢ mean (pairSum fun r => 1 / r) u ∈ Set.Icc 0 (78.437 - 1e-4)
  refine ⟨by unfold mean pairSum; positivity,?_⟩
  --> ⊢ mean (pairSum fun r => 1 / r) u ≤ 78.437 - 1e-4
  have T:Test u:=⟨s,c⟩
  have f:=fun s=>filling_squares (up:=10) s (by norm_num) p T wv (fun a h=>(orbn F a h).1) (fun a h=>(orbn F a h).2.1) (oneb F)
  --> f : ∀ (s : ℕ), (↑(spinCount 19 10 s) * -(6745012 / 1000000) - ∑ a ∈ range 7, ww a * ∫ (y : Space), orb a y ^ 2) * ∫ (x : Config 19), u x ^ 2 ≤ ∑ i with spin 10 i = s, ((∫ (x : Config 19), gradSqOf i u x) / 2 + ∫ (x : Config 19), vv (x i) * u x ^ 2)
  have A:=add_spins (f 0) (f 1)
  --> A : ((↑(spinCount 19 10 0) * -(6745012 / 1000000) - ∑ a ∈ range 7, ww a * ∫ (y : Space), orb a y ^ 2) * ∫ (x : Config 19), u x ^ 2) + (↑(spinCount 19 10 1) * -(6745012 / 1000000) - ∑ a ∈ range 7, ww a * ∫ (y : Space), orb a y ^ 2) * ∫ (x : Config 19), u x ^ 2 ≤ ∑ i, ((∫ (x : Config 19), gradSqOf i u x) / 2 + ∫ (x : Config 19), vv (x i) * u x ^ 2)
  have B:=sum_le_sum fun a h=>mul_le_mul_of_nonneg_left (orbn F a h).2.2 (orbn F a h).2.1
  --> B : ∑ i ∈ range 7, ww i * ∫ (x : Space), orb i x ^ 2 ≤ ∑ i ∈ range 7, ww i * nn i
  have C:=F.2.2.2.2.2.1
  --> C : 2 * ∑ a ∈ range 7, ww a * nn a ≤ 33.706
  rw [n,sum_add_distrib,show spinCount 19 10 0=10 from rfl,show spinCount 19 10 1=9 from rfl] at A
  --> A : (↑10 * -(6745012 / 1000000) - …) * 1 + (↑9 * -(6745012 / 1000000) - …) * 1 ≤ ∑ x, (∫ (x_1 : Config 19), gradSqOf x u x_1) / 2 + ∑ x, ∫ (x_1 : Config 19), vv (x_1 x) * u x_1 ^ 2
  rw [energy_eq (regular_molecule _ _ _).weight T.trial] at E
  --> E : ∑ i, (∫ (x : Config 19), gradSqOf i u x) / (2 * (molecule 19 10 nuclei).mass i) + ∫ (x : Fin 19 → Space), (molecule 19 10 nuclei).potential x * u x ^ 2 < nuclearRepulsion nuclei + -83.425
  have e (x):(molecule 19 10 nuclei).potential x*u x^2=pairSum (fun r=>1/r) x*u x^2+∑ i,vv (x i)*u x^2+nuclearRepulsion nuclei*u x^2 := by
    simp only [molecule,coulomb,pairSum,←sum_mul,←nv,sum_sub_distrib,sum_neg_distrib]; /-> ⊢ (∑ x_1, ∑ j < x_1, 1 / ‖x x_1 - x j‖ - ∑ x_1, (List.map (fun n => n.1 / ‖x x_1 - n.2‖) nuclei).sum + nuclearRepulsion nuclei) * u x ^ 2 = (∑ x_1, ∑ j < x_1, 1 / ‖x x_1 - x j‖) * u x ^ 2 + (-∑ x_1, (List.map (fun n => n.1 / ‖x x_1 - n.2‖) nuclei).sum) * u x ^ 2 + nuclearRepulsion nuclei * u x ^ 2 -/ ring
  have I:Integrable fun x=>pairSum (fun r=>1/r) x*u x^2 := by unfold pairSum; /-> ⊢ Integrable (fun x => (∑ i, ∑ j < i, (fun r => 1 / r) ‖x i - x j‖) * u x ^ 2) volume -/ fun_prop
  have J (i:Fin 19):Integrable fun x=>vv (x i)*u x^2 := by unfold vv; /-> ⊢ Integrable (fun x => (-∑ a ∈ range 7, ZZ a * (1 / ‖x i - RR a‖)) * u x ^ 2) volume -/ fun_prop
  simp only [e] at E
  --> E : … + ∫ (x : Fin 19 → Space), pairSum (fun r => 1 / r) x * u x ^ 2 + ∑ i, vv (x i) * u x ^ 2 + nuclearRepulsion nuclei * u x ^ 2 < nuclearRepulsion nuclei + -83.425
  rw [integral_add (by fun_prop) (by fun_prop),integral_add I (by fun_prop),integral_finsetSum _ (fun i _=>J i),integral_const_mul,n] at E
  --> E : … + (((∫ (a : Fin 19 → Space), pairSum (fun r => 1 / r) a * u a ^ 2) + ∑ i, ∫ (a : Config 19), vv (a i) * u a ^ 2) + nuclearRepulsion nuclei * 1) < nuclearRepulsion nuclei + -83.425
  simp only [molecule,mul_one] at E
  --> E : ∑ x, (∫ (x_1 : Config 19), gradSqOf x u x_1) / 2 + (… + nuclearRepulsion nuclei) < nuclearRepulsion nuclei + -83.425
  unfold mean; push_cast at A; /-> A : (10 * -(6745012 / 1000000) - …) * 1 + (9 * -(6745012 / 1000000) - …) * 1 ≤ …  ⊢ ∫ (x : Fin 19 → Space), pairSum (fun r => 1 / r) x * u x ^ 2 ≤ 78.437 - 1e-4 -/ linarith
end
end
theorem main : Facts → Claim (0) ∧ ¬Claim (78.437) :=
  fun h=>⟨(fin h.B).1,fun g=>by have:=(fin h.B).2; unfold Claim at g; /-> g : 78.437 ≤ quantity;  this : quantity ≤ 78.437 - 1e-4  ⊢ False -/ linarith⟩
end
```
